# Confined AlS: bounds proved in Lean

## Problem

I want rigorous lower and upper bounds on the ground-state energy of AlS with its nuclei 3.881 bohr apart under confinement, in hartree. A hard wall, on which the wave function vanishes, keeps the electrons inside an ellipsoid about the origin, with semi-axes of 2.6, 2.1 and 5.8 bohr along x, y and z. Otherwise the Hamiltonian is the nonrelativistic Coulomb one, with fixed point nuclei, and the energy includes their repulsion. The Lean file below gives their positions in bohr.

## Result

The exact value is between -3815.88 and 520.161.

## The claim in Lean 4

```lean
import Mathlib

open MeasureTheory

abbrev Space := EuclideanSpace ℝ (Fin 3)

/-- `N` quantum particles: their masses, their potential energy, and a condition on their wave function. -/
structure Particles (N : ℕ) where
  mass : Fin N → ℝ
  potential : (Fin N → Space) → ℝ
  Allowed : ((Fin N → Space) → ℝ) → Prop

def Particles.IsState {N : ℕ} (S : Particles N) (ψ : (Fin N → Space) → ℝ) : Prop :=
  ContDiff ℝ (⊤ : ℕ∞) ψ ∧ HasCompactSupport ψ ∧ S.Allowed ψ ∧ ∫ x, ψ x ^ 2 = 1

noncomputable def kinetic {N : ℕ} (mass : Fin N → ℝ) (ψ : (Fin N → Space) → ℝ)
    (x : Fin N → Space) : ℝ :=
  ∑ i, ∑ k, fderiv ℝ ψ x (Pi.single i (EuclideanSpace.single k 1)) ^ 2 / (2 * mass i)

noncomputable def Particles.energy {N : ℕ} (S : Particles N) (ψ : (Fin N → Space) → ℝ) : ℝ :=
  ∫ x, (kinetic S.mass ψ x + S.potential x * ψ x ^ 2)

noncomputable def Particles.groundEnergy {N : ℕ} (S : Particles N) : ℝ :=
  sInf (S.energy '' {ψ | S.IsState ψ})

/-- The Pauli principle for electrons, of which the first `up` have spin up and the rest spin down. -/
def Pauli {N : ℕ} (up : ℕ) (ψ : (Fin N → Space) → ℝ) : Prop :=
  ∀ i j : Fin N, i ≠ j → (i.val < up ↔ j.val < up) → ∀ x, ψ (x ∘ Equiv.swap i j) = -ψ x

/-- The Coulomb energy of electrons at `x`, among nuclei given as (charge, position). -/
noncomputable def coulomb {N : ℕ} (nuclei : List (ℝ × Space)) (x : Fin N → Space) : ℝ :=
  ∑ i, ((∑ j ∈ Finset.Iio i, 1 / ‖x i - x j‖) - (nuclei.map fun n => n.1 / ‖x i - n.2‖).sum)

/-- The Coulomb repulsion of the nuclei, with each pair counted once. -/
noncomputable def nuclearRepulsion : List (ℝ × Space) → ℝ
  | [] => 0
  | n :: rest => (rest.map fun m => n.1 * m.1 / ‖n.2 - m.2‖).sum + nuclearRepulsion rest

/-- `N` electrons, `up` of them with spin up, among fixed nuclei. -/
noncomputable def molecule (N up : ℕ) (nuclei : List (ℝ × Space)) : Particles N where
  mass _ := 1
  potential x := coulomb nuclei x + nuclearRepulsion nuclei
  Allowed := Pauli up

/-- The same particles, with a further condition on their wave function. -/
def Particles.restrict {N : ℕ} (S : Particles N) (P : ((Fin N → Space) → ℝ) → Prop) : Particles N :=
  { S with Allowed := fun ψ => S.Allowed ψ ∧ P ψ }

/-- The same particles, with `V` added to their potential energy. -/
def Particles.perturb {N : ℕ} (S : Particles N) (V : (Fin N → Space) → ℝ) : Particles N :=
  { S with potential := fun x => S.potential x + V x }

/-- The energy levels, by the min-max principle. They are counted from 0, with multiplicity. -/
noncomputable def Particles.level {N : ℕ} (S : Particles N) (k : ℕ) : ℝ :=
  sInf {E | ∃ ψ : Fin (k + 1) → (Fin N → Space) → ℝ, ∀ c : Fin (k + 1) → ℝ, ∑ a, c a ^ 2 = 1 →
    S.IsState (∑ a, c a • ψ a) ∧ S.energy (∑ a, c a • ψ a) ≤ E}

noncomputable def mean {N : ℕ} (f ψ : (Fin N → Space) → ℝ) : ℝ :=
  ∫ x, f x * ψ x ^ 2

/-- The value of `A` in the ground state, or its least value if there are several: the lower limit of
`A ψ` as the energy of `ψ` tends to the lowest. -/
noncomputable def Particles.groundValue {N : ℕ} (S : Particles N) (A : ((Fin N → Space) → ℝ) → ℝ) : ℝ :=
  sSup {a | ∃ ε > 0, ∀ ψ, S.IsState ψ → S.energy ψ ≤ S.groundEnergy + ε → a ≤ A ψ}

/-- The same particles, kept inside `region` by a hard wall. -/
def Particles.confine {N : ℕ} (S : Particles N) (region : Set Space) : Particles N :=
  S.restrict fun ψ => ∀ x, ψ x ≠ 0 → ∀ i, x i ∈ region

noncomputable def nuclei : List (ℝ × Space) :=
  [(16, !₂[0, 0, 1.74]), (13, !₂[0, 0, -2.141])]

def region : Set Space :=
  {r | (r 0 / 2.6) ^ 2 + (r 1 / 2.1) ^ 2 + (r 2 / 5.8) ^ 2 < 1}

noncomputable def quantity : ℝ :=
  ((molecule 29 15 nuclei).confine region).groundEnergy

def Claim (bound : ℝ) : Prop :=
  bound ≤ quantity
```

## Numerical facts

These assertions were checked in ball arithmetic. The proof assumes them, as the proposition `Facts` about exact real numbers, with their definitions in the namespace `Numerics`. A body of `...` stands for an array in the certificate.

```python
def cc(i: Nat, k: Nat) -> Real: ...
def hh(i: Nat, k: Nat) -> Real: ...
def near(i: Nat, j: Nat) -> Real:
    return sqrt(sum(max(abs(cc(i,k)-cc(j,k))-hh(i,k)-hh(j,k),0)**2 for k in range(3)))
def far(i: Nat, z: Real) -> Real:
    return sqrt(sum((abs(cc(i,k)-(z if k==2 else 0))+hh(i,k))**2 for k in range(3)))
pot = sum(sum((0 if i==j else 1/near(i,j)) for j in range(29))/2-(16/far(i,1.74)+13/far(i,-2.141)) for i in range(29))
kin = sum(1.251/hh(i,k)**2 for i in range(29) for k in range(3))
assert all(0<hh(i,k) for i in range(29) for k in range(3))
assert all(i==j or 0<near(i,j) for i in range(29) for j in range(29))
assert all(((abs(cc(i,0))+hh(i,0))/2.6)**2+((abs(cc(i,1))+hh(i,1))/2.1)**2+((abs(cc(i,2))+hh(i,2))/5.8)**2<1 for i in range(29))
assert show(kin+pot+53.6)<=520.16
```

The certificate's arrays, by value or by size: cc: 29 × 3; hh: 29 × 3.

The calls to `show` printed:

```text
[520.1588428930589347229507 +/- 2.51e-23]
```

## Proof

Comments that start with `-->` or `/->` are Lean's own output: what is new in the first goal and its hypotheses before the next tactic, apart from very long entries. In them, … is a subterm that hasn't changed since that goal or hypothesis was last shown.

```lean
noncomputable section
open Filter Topology Numerics
abbrev X := Fin 29 → Space
abbrev I := Fin 29 × Fin 3
def ee (i:Fin 29) (k:Fin 3) : X := Pi.single i (EuclideanSpace.single k 1)
abbrev SS := (molecule 29 15 nuclei).confine region
def na : Space := !₂[0,0,1.74]
def nb : Space := !₂[0,0,-2.141]
lemma nab : ‖na-nb‖=3.881 := by
  rw [EuclideanSpace.norm_eq,Real.sqrt_eq_iff_eq_sq (by positivity) (by norm_num)]
  simp [na,nb,Fin.sum_univ_three];norm_num
lemma pe (x:X) : SS.potential x=∑ i,((∑ j∈Finset.Iio i,1/‖x i-x j‖)-(16/‖x i-na‖+13/‖x i-nb‖))+208/3.881 := by
  change coulomb [(16,na),(13,nb)] x+nuclearRepulsion [(16,na),(13,nb)]=_
  --> ⊢ coulomb [(16, na), (13, nb)] x + nuclearRepulsion [(16, na), (13, nb)] = …
  norm_num [coulomb,nuclearRepulsion,nab]
lemma ke (u:X→ℝ) (x:X) : kinetic SS.mass u x=∑ i,∑ k,fderiv ℝ u x (ee i k)^2/2 := by
  simp [kinetic,molecule,Particles.confine,Particles.restrict,ee]
lemma isq {u:X→ℝ} (h:Continuous u) (c:HasCompactSupport u) : Integrable (fun x=>u x^2) := by
  simp only [sq];/-> ⊢ Integrable (fun x => u x * u x) volume -/ exact (h.mul h).integrable_of_hasCompactSupport c.mul_left
lemma idr {u:X→ℝ} (h:ContDiff ℝ 1 u) (c:HasCompactSupport u) (v:X) : Integrable (fun x=>fderiv ℝ u x v) ∧ ∫ x,fderiv ℝ u x v=0 := by
  have a : Integrable (fun x=>fderiv ℝ u x v) := ((h.continuous_fderiv (by simp)).clm_apply continuous_const).integrable_of_hasCompactSupport (c.fderiv_apply ℝ v)
  refine ⟨a,?_⟩
  --> ⊢ ∫ (x : X), (fderiv ℝ u x) v = 0
  simpa using integral_mul_fderiv_eq_neg_fderiv_mul_of_integrable (μ:=volume) (f:=fun _=>(1:ℝ)) (g:=u) (v:=v) (by simp) (by simpa using a) (by simpa using h.continuous.integrable_of_hasCompactSupport c) (by simp) (fun x _=>h.differentiable (by simp) x)
lemma ik {u} (h:SS.IsState u) (v:X) : Integrable (fun x=>fderiv ℝ u x v^2/2) :=
  (isq ((h.1.continuous_fderiv (by simp)).clm_apply continuous_const) (h.2.1.fderiv_apply ℝ v)).div_const _
lemma iK {u} (h:SS.IsState u) : Integrable (kinetic SS.mass u) := by
  rw [funext (ke u)];/-> ⊢ Integrable (fun x => ∑ i, ∑ k, (fderiv ℝ u x) (ee i k) ^ 2 / 2) volume -/ exact integrable_finset_sum _ fun _ _=>integrable_finset_sum _ fun _ _=>ik h _
lemma dq (t:ℝ) : HasDerivAt (fun t:ℝ=>max t 0^2) (2*max t 0) t := …  -- left out, as it's proved elsewhere
lemma cq : ContDiff ℝ 1 (fun t:ℝ=>max t 0^2) := contDiff_one_iff_deriv.2 ⟨fun t=>(dq t).differentiableAt,by rw [funext fun t=>(dq t).deriv];/-> ⊢ Continuous fun t => 2 * max t 0 -/ fun_prop⟩
def w (t:ℝ) := 16*max (1-t) 0^2/√t
def w' (t:ℝ) := -(32*max (1-t) 0/√t+8*max (1-t) 0^2/√t^3)
lemma dw {t} (h:0<t) : HasDerivAt w (w' t) t := by
  have := Real.sqrt_pos.2 h
  --> this : 0 < √t
  refine ((((dq _).comp t ((hasDerivAt_id' t).const_sub 1)).const_mul 16).div (Real.hasDerivAt_sqrt h.ne') this.ne').congr_deriv ?_
  --> ⊢ (16 * (2 * max (1 - t) 0 * -1) * √t - 16 * ((fun t => max t 0 ^ 2) ∘ fun x => 1 - x) t * (1 / (2 * √t))) / √t ^ 2 = w' t
  simp only [w',Function.comp];field_simp;/-> ⊢ 16 * max (1 - t) 0 * (-(2 ^ 2 * √t ^ 2) - max (1 - t) 0) = -(2 * max (1 - t) 0 * (√t ^ 2 * 32 + max (1 - t) 0 * 8)) -/ ring
def B (s u K:ℝ) := if s<1 then (16/s-130.05+10*s^2)*u^2-K else 0
lemma alg (y d:Fin 3→ℝ) (u t:ℝ) (h:0<t) (l:∑ k,y k^2≤t) : B √t u (∑ k,d k^2/2)≤(∑ k,((w t+2*y k^2*w' t)*u^2+2*y k*w t*u*d k))/2 := by
  obtain ⟨s,p,rfl⟩ : ∃s,0<s ∧ s^2=t := ⟨√t,by positivity,Real.sq_sqrt h.le⟩
  --> ⊢ B (√(s ^ 2)) u (∑ k, d k ^ 2 / 2) ≤ (∑ k, ((w (s ^ 2) + 2 * y k ^ 2 * w' (s ^ 2)) * u ^ 2 + 2 * y k * w (s ^ 2) * u * d k)) / 2
  rw [B,Real.sqrt_sq p.le];split_ifs with c
  --> c : s < 1  ⊢ (16 / s - 130.05 + 10 * s ^ 2) * u ^ 2 - ∑ k, d k ^ 2 / 2 ≤ …
  · have m : 0≤1-s^2 := by nlinarith
    have a : w' (s^2)≤0 := neg_nonpos.2 (by positivity)
    have b : 3*w (s^2)+s^2*(2*w' (s^2)-w (s^2)^2)=2*(16/s)-128*s+96*s^3-256*(1-s^2)^4 := by
      simp only [w,w',max_eq_left m,Real.sqrt_sq p.le];field_simp;/-> ⊢ (1 - s ^ 2) * (3 * 16 * (1 - s ^ 2) + (-(2 * (s ^ 2 * 32 + (1 - s ^ 2) * 8)) - 16 ^ 2 * s * (1 - s ^ 2) ^ 3)) = 16 * 2 - s ^ 2 * 128 + s ^ 4 * 96 - s * (1 - s ^ 2) ^ 4 * 256 -/ ring
    have e : 128*s-96*s^3+256*(1-s^2)^4≤260.1-20*s^2 := by
      have z : 0≤ s^6*(4-s^2) := mul_nonneg (by positivity) (by linarith)
      by_cases k:s≤0.4
      --> k : s ≤ 0.4
      · nlinarith [mul_nonneg (sq_nonneg (s-0.064)) (show 0≤0.3-s^2-s/16 by nlinarith),sq_nonneg (s-0.064)]
      --> k : ¬s ≤ 0.4
      · have : (1-s^2)^4≤0.84^4 := by gcongr;/-> ⊢ 1 - s ^ 2 ≤ 0.84 -/ nlinarith
        nlinarith [pow_pos p 3]
    have f := mul_nonneg (sub_nonneg.2 l) (show 0≤w (s^2)^2-2*w' (s^2) by nlinarith [sq_nonneg (w (s^2))])
    --> f : 0 ≤ (s ^ 2 - ∑ k, y k ^ 2) * (w (s ^ 2) ^ 2 - 2 * w' (s ^ 2))
    have g : 2*(16/s-130.05+10*s^2)≤3*w (s^2)+(∑ k,y k^2)*(2*w' (s^2)-w (s^2)^2) := by linarith
    have g := mul_le_mul_of_nonneg_right g (sq_nonneg u)
    --> g : 2 * (16 / s - 130.05 + 10 * s ^ 2) * u ^ 2 ≤ (3 * w (s ^ 2) + …) * u ^ 2
    have q := fun k=>sq_nonneg (d k+y k*w (s^2)*u)
    --> q : ∀ (k : Fin 3), 0 ≤ (d k + y k * w (s ^ 2) * u) ^ 2
    simp only [Fin.sum_univ_three] at g ⊢
    --> g : … ≤ (3 * w (s ^ 2) + (y 0 ^ 2 + y 1 ^ 2 + y 2 ^ 2) * (2 * w' (s ^ 2) - w (s ^ 2) ^ 2)) * u ^ 2
    --> ⊢ … - (d 0 ^ 2 / 2 + d 1 ^ 2 / 2 + d 2 ^ 2 / 2) ≤ ((w (s ^ 2) + 2 * y 0 ^ 2 * w' (s ^ 2)) * u ^ 2 + 2 * y 0 * w (s ^ 2) * u * d 0 + ((w (s ^ 2) + 2 * y 1 ^ 2 * w' (s ^ 2)) * u ^ 2 + 2 * y 1 * w (s ^ 2) * u * d 1) + ((w (s ^ 2) + 2 * y 2 ^ 2 * w' (s ^ 2)) * u ^ 2 + 2 * y 2 * w (s ^ 2) * u * d 2)) / 2
    linarith [q 0,q 1,q 2]
  --> c : ¬s < 1
  --> ⊢ 0 ≤ (∑ k, ((w (s ^ 2) + 2 * y k ^ 2 * w' (s ^ 2)) * u ^ 2 + 2 * y k * w (s ^ 2) * u * d k)) / 2
  · simp [w,w',max_eq_right (show 1-s^2≤0 by nlinarith)]
def R (e:ℝ) (y:Space) := √(‖y‖^2+e)
lemma one {u} (h:SS.IsState u) {e:ℝ} (p:0<e) (c:Space) (i) : ∃g:X→ℝ,Integrable g ∧ ∫ x,g x=0 ∧ ∀x,B (R e (x i-c)) (u x) (∑ k,fderiv ℝ u x (ee i k)^2/2)≤g x := by
  let t (x:X) := ∑ k,(x i k-c k)^2+e
  have tp x : 0<t x := by positivity
  have cu : ContDiff ℝ 1 u := h.1.of_le (by simp)
  have ct : ContDiff ℝ 1 t := by fun_prop
  have cw : ContDiff ℝ 1 (fun x=>w (t x)) := (contDiff_const.mul (cq.comp (contDiff_const.sub ct))).div (ct.sqrt fun x=>(tp x).ne') fun x=>(Real.sqrt_pos.2 (tp x)).ne'
  let F k (x:X) := (x i k-c k)*w (t x)*u x*u x
  have cf k : ContDiff ℝ 1 (F k) := ((ContDiff.mul (by fun_prop) cw).mul cu).mul cu
  have z k := idr (cf k) h.2.1.mul_left (ee i k)
  --> z : ∀ (k : Fin 3), Integrable (fun x => (fderiv ℝ (F k) x) (ee i k)) volume ∧ ∫ (x : X), (fderiv ℝ (F k) x) (ee i k) = 0
  refine ⟨fun x=>(∑ k,fderiv ℝ (F k) x (ee i k))/2,(integrable_finset_sum _ fun k _=>(z k).1).div_const _,?_,fun x=>?_⟩
  --> ⊢ ∫ (x : X), (fun x => (∑ k, (fderiv ℝ (F k) x) (ee i k)) / 2) x = 0
  · rw [integral_div,integral_finset_sum _ fun k _=>(z k).1];/-> ⊢ (∑ i_1, ∫ (a : X), (fderiv ℝ (F i_1) a) (ee i i_1)) / 2 = 0 -/ simp [(z _).2]
  --> x : Fin 29 → Space  ⊢ … ≤ (fun x => (∑ k, (fderiv ℝ (F k) x) (ee i k)) / 2) x
  rw [show R e (x i-c)=√(t x) by simp [R,t,EuclideanSpace.norm_sq_eq]]
  --> ⊢ B (√(t x)) (u x) (∑ k, (fderiv ℝ u x) (ee i k) ^ 2 / 2) ≤ (fun x => (∑ k, (fderiv ℝ (F k) x) (ee i k)) / 2) x
  refine (alg (fun k=>x i k-c k) _ _ _ (tp x) (le_add_of_nonneg_right p.le)).trans_eq ?_
  --> ⊢ (∑ k, ((w (t x) + 2 * ((x i).ofLp k - c.ofLp k) ^ 2 * w' (t x)) * u x ^ 2 + 2 * ((x i).ofLp k - c.ofLp k) * w (t x) * u x * (fderiv ℝ u x) (ee i k))) / 2 = …
  refine congrArg (·/(2:ℝ)) (Finset.sum_congr rfl fun k _=>?_)
  --> k : Fin 3;  x✝ : k ∈ Finset.univ  ⊢ … + … = (fderiv ℝ (F k) x) (ee i k)
  have a : HasDerivAt (fun r:ℝ=>u (x+r•ee i k)) _ 0 := (cu.differentiable (by simp) x).hasFDerivAt.hasLineDerivAt (ee i k)
  --> a : HasDerivAt (fun r => u (x + r • ee i k)) ((fderiv ℝ u x) (ee i k)) 0
  have b l : HasDerivAt (fun r:ℝ=>(x+r•ee i k) i l-c l) (ee i k i l) 0 := ((hasDerivAt_mul_const _).const_add (x i l)).sub_const _
  have d : HasDerivAt (fun r:ℝ=>t (x+r•ee i k)) (2*(x i k-c k)) 0 := ((HasDerivAt.fun_sum fun l _=>(b l).fun_pow 2).add_const e).congr_deriv (by simp [ee])
  have dd := (dw (tp (x+(0:ℝ)•ee i k))).comp (0:ℝ) d
  --> dd : HasDerivAt (w ∘ fun r => t (x + r • ee i k)) (w' (t (x + 0 • ee i k)) * (2 * ((x i).ofLp k - c.ofLp k))) 0
  refine Eq.trans ?_ (((((b k).mul dd).mul a).mul a).unique (((cf k).differentiable (by simp) x).hasFDerivAt.hasLineDerivAt (ee i k)))
  simp [show ee i k i k=1 by simp [ee]];/-> ⊢ … = ((w (t x) + ((x i).ofLp k - c.ofLp k) * (w' (t x) * (2 * ((x i).ofLp k - c.ofLp k)))) * u x + ((x i).ofLp k - c.ofLp k) * w (t x) * (fderiv ℝ u x) (ee i k)) * u x + ((x i).ofLp k - c.ofLp k) * w (t x) * u x * (fderiv ℝ u x) (ee i k) -/ ring
lemma two (a b u K:ℝ) (p:0<a) (q:0<b) (h:3.881≤a+b) (k:0≤K) : (16/a+13/b)*u^2≤K+133.43*u^2+B a u K+B b u K := by
  have z := sq_nonneg u
  --> z : 0 ≤ u ^ 2
  unfold B;split_ifs with c d d
  --> c : a < 1;  d : b < 1
  --> ⊢ (16 / a + 13 / b) * u ^ 2 ≤ K + 133.43 * u ^ 2 + ((16 / a - 130.05 + 10 * a ^ 2) * u ^ 2 - K) + ((16 / b - 130.05 + 10 * b ^ 2) * u ^ 2 - K)
  · linarith
  --> c : a < 1;  d : ¬b < 1
  --> ⊢ (16 / a + 13 / b) * u ^ 2 ≤ K + 133.43 * u ^ 2 + ((16 / a - 130.05 + 10 * a ^ 2) * u ^ 2 - K) + 0
  · have : 13/b≤3.38+10*a^2 := by rw [div_le_iff₀ q];/-> ⊢ 13 ≤ (3.38 + 10 * a ^ 2) * b -/ nlinarith [sq_nonneg (a-0.044),mul_nonneg (sq_nonneg a) (show 0≤b-2.88 by linarith)]
    nlinarith
  --> c : ¬a < 1;  d : b < 1
  --> ⊢ (16 / a + 13 / b) * u ^ 2 ≤ K + 133.43 * u ^ 2 + 0 + ((16 / b - 130.05 + 10 * b ^ 2) * u ^ 2 - K)
  · have : 16/a≤6 := by rw [div_le_iff₀ p];/-> ⊢ 16 ≤ 6 * a -/ linarith
    have : 3≤3/b := by rw [le_div_iff₀ q];/-> ⊢ 3 * b ≤ 3 -/ linarith
    have : 16/a+13/b≤3.38+16/b+10*b^2 := by linarith [sq_nonneg b,show 16/b=13/b+3/b by ring]
    nlinarith
  --> c : ¬a < 1;  d : ¬b < 1  ⊢ (16 / a + 13 / b) * u ^ 2 ≤ K + 133.43 * u ^ 2 + 0 + 0
  · have : 16/a≤16 := by rw [div_le_iff₀ p];/-> ⊢ 16 ≤ 16 * a -/ linarith
    have : 13/b≤13 := by rw [div_le_iff₀ q];/-> ⊢ 13 ≤ 13 * b -/ linarith
    nlinarith
def A (u:X→ℝ) (e:ℝ) (x:X) := ∑ i,(16/R e (x i-na)+13/R e (x i-nb))*u x^2
lemma Rl {e} (p:0≤e) (y) : ‖y‖≤R e y := Real.le_sqrt_of_sq_le (by linarith)
lemma reg {u} (h:SS.IsState u) {e} (p:0<e) : ∫⁻ x,ENNReal.ofReal (A u e x)≤ENNReal.ofReal ((∫ x,kinetic SS.mass u x)+3869.47) := by
  choose g a b c using one h p
  --> g : Space → Fin 29 → X → ℝ;  a : ∀ (c : Space) (i : Fin 29), Integrable (g c i) volume
  --> b : ∀ (c : Space) (i : Fin 29), ∫ (x : X), g c i x = 0
  --> c : ∀ (c : Space) (i : Fin 29) (x : Fin 29 → Space), B (R e (x i - c)) (u x) (∑ k, (fderiv ℝ u x) (ee i k) ^ 2 / 2) ≤ g c i x
  have j := (isq h.1.continuous h.2.1).const_mul 3869.47
  --> j : Integrable (fun x => 3869.47 * u x ^ 2) volume
  have s n := integrable_finset_sum Finset.univ fun i _=>a n i
  --> s : ∀ (n : Space), Integrable (fun a => ∑ i, g n i a) volume
  have l x : A u e x≤kinetic SS.mass u x+3869.47*u x^2+∑ i,g na i x+∑ i,g nb i x := by
    rw [ke,show 3869.47*u x^2=∑ _:Fin 29,133.43*u x^2 by simp;ring,←Finset.sum_add_distrib,←Finset.sum_add_distrib,←Finset.sum_add_distrib]
    --> ⊢ A u e x ≤ ∑ x_1, (∑ k, (fderiv ℝ u x) (ee x_1 k) ^ 2 / 2 + 133.43 * u x ^ 2 + g na x_1 x + g nb x_1 x)
    refine Finset.sum_le_sum fun i _=>?_
    --> i : Fin 29;  x✝ : i ∈ Finset.univ
    --> ⊢ (16 / R e (x i - na) + 13 / R e (x i - nb)) * u x ^ 2 ≤ ∑ k, (fderiv ℝ u x) (ee i k) ^ 2 / 2 + 133.43 * u x ^ 2 + g na i x + g nb i x
    have t := dist_triangle_left na nb (x i)
    --> t : dist na nb ≤ dist (x i) na + dist (x i) nb
    simp only [dist_eq_norm,nab] at t
    --> t : 3.881 ≤ ‖x i - na‖ + ‖x i - nb‖
    linarith [c na i x,c nb i x,two (R e (x i-na)) (R e (x i-nb)) (u x) (∑ k,fderiv ℝ u x (ee i k)^2/2) (by unfold R;positivity) (by unfold R;positivity) (by linarith [Rl p.le (x i-na),Rl p.le (x i-nb)]) (by positivity)]
  refine (lintegral_mono fun x=>ENNReal.ofReal_le_ofReal (l x)).trans ?_
  --> ⊢ ∫⁻ (a : X), ENNReal.ofReal (kinetic SS.mass u a + 3869.47 * u a ^ 2 + ∑ i, g na i a + ∑ i, g nb i a) ≤ …
  have m := (iK h).fun_add j
  --> m : Integrable (fun i => kinetic SS.mass u i + 3869.47 * u i ^ 2) volume
  have n := m.fun_add (s na)
  --> n : Integrable (fun i => kinetic SS.mass u i + 3869.47 * u i ^ 2 + ∑ i_1, g na i_1 i) volume
  rw [←ofReal_integral_eq_lintegral_ofReal (n.fun_add (s nb)) (ae_of_all _ fun x=>le_trans (show (0:ℝ)≤_ by unfold A R;positivity) (l x)),integral_add n (s nb),integral_add m (s na),integral_add (iK h) j,integral_const_mul,h.2.2.2,integral_finset_sum _ fun i _=>a _ i,integral_finset_sum _ fun i _=>a _ i]
  --> ⊢ ENNReal.ofReal ((∫ (a : Fin 29 → Space), kinetic SS.mass u a) + 3869.47 * 1 + ∑ i, ∫ (a : X), g na i a ∂volume + ∑ i, ∫ (a : X), g nb i a ∂volume) ≤ …
  simp [b]
lemma ane (c:Space) : ∀ᵐ x:X,∀i,0<‖x i-c‖ := by
  refine ae_all_iff.2 fun i=>?_
  --> i : Fin 29  ⊢ ∀ᵐ (a : X), 0 < ‖a i - c‖
  filter_upwards [Measure.ae_eval_ne (fun _:Fin 29=>(volume:Measure Space)) i c] with x h
  --> x : X;  h : x i ≠ c  ⊢ 0 < ‖x i - c‖
  exact norm_sub_pos_iff.2 h
lemma low {u} (h:SS.IsState u) : -3815.88≤SS.energy u := by
  unfold Particles.energy
  --> ⊢ -3815.88 ≤ ∫ (x : Fin 29 → Space), kinetic SS.mass u x + SS.potential x * u x ^ 2
  by_cases E:Integrable (fun x=>kinetic SS.mass u x+SS.potential x*u x^2)
  swap
  --> E : ¬Integrable (fun x => kinetic SS.mass u x + SS.potential x * u x ^ 2) volume
  · rw [integral_undef E];/-> ⊢ -3815.88 ≤ 0 -/ norm_num
  --> E : Integrable (fun x => kinetic SS.mass u x + SS.potential x * u x ^ 2) volume
  have cu := h.1.continuous
  --> cu : Continuous u
  have m e : Measurable (A u e) := by unfold A R;/-> ⊢ Measurable fun x => ∑ i, (16 / √(‖x i - na‖ ^ 2 + e) + 13 / √(‖x i - nb‖ ^ 2 + e)) * u x ^ 2 -/ fun_prop
  have p : 0≤ᵐ[volume] A u 0 := ae_of_all _ fun x=>show (0:ℝ)≤_ by unfold A R;/-> ⊢ 0 ≤ ∑ i, (16 / √(‖x i - na‖ ^ 2 + 0) + 13 / √(‖x i - nb‖ ^ 2 + 0)) * u x ^ 2 -/ positivity
  have l : ∫⁻ x,ENNReal.ofReal (A u 0 x)≤ENNReal.ofReal ((∫ x,kinetic SS.mass u x)+3869.47) := by
    refine le_trans (lintegral_mono_ae ?_) ((lintegral_liminf_le (u:=atTop) fun n:ℕ=>(m (1/(n+1))).ennreal_ofReal).trans (liminf_le_of_frequently_le' (.of_forall fun n=>reg h (by positivity))))
    --> ⊢ ∀ᵐ (a : X), ENNReal.ofReal (A u 0 a) ≤ liminf (fun i => ENNReal.ofReal (A u (1 / (↑i + 1)) a)) atTop
    filter_upwards [ane na,ane nb] with x a b
    --> x : X;  a : ∀ (i : Fin 29), 0 < ‖x i - na‖;  b : ∀ (i : Fin 29), 0 < ‖x i - nb‖
    --> ⊢ ENNReal.ofReal (A u 0 x) ≤ liminf (fun i => ENNReal.ofReal (A u (1 / (↑i + 1)) x)) atTop
    have t y : Tendsto (fun n:ℕ=>R (1/(n+1)) y) atTop (𝓝 (R 0 y)) := (tendsto_one_div_add_atTop_nhds_zero_nat.const_add _).sqrt
    exact (ENNReal.tendsto_ofReal (tendsto_finset_sum _ fun i _=>((tendsto_const_nhds.div (t _) ((a i).trans_le (Rl le_rfl _)).ne').add (tendsto_const_nhds.div (t _) ((b i).trans_le (Rl le_rfl _)).ne')).mul_const _)).liminf_eq.ge
  have a : Integrable (A u 0) := ⟨(m 0).aestronglyMeasurable,(hasFiniteIntegral_iff_ofReal p).2 (l.trans_lt ENNReal.ofReal_lt_top)⟩
  rw [←ofReal_integral_eq_lintegral_ofReal a p,ENNReal.ofReal_le_ofReal_iff (by simp only [ke];positivity)] at l
  --> l : ∫ (x : X), A u 0 x ≤ (∫ (x : Fin 29 → Space), kinetic SS.mass u x) + 3869.47
  have j := (isq cu h.2.1).const_mul (208/3.881)
  --> j : Integrable (fun x => 208 / 3.881 * u x ^ 2) volume
  have z := integral_mono ((iK h).fun_add j) (E.fun_add a) (fun x=>by
    --> x : Fin 29 → Space
    --> ⊢ kinetic SS.mass u x + 208 / 3.881 * u x ^ 2 ≤ kinetic SS.mass u x + SS.potential x * u x ^ 2 + A u 0 x
    have : 0≤(∑ i,∑ j∈Finset.Iio i,1/‖x i-x j‖)*u x^2 := by positivity
    simp only [pe,A,R,add_zero,Real.sqrt_sq (norm_nonneg _),←Finset.sum_mul,Finset.sum_sub_distrib];/-> ⊢ … ≤ kinetic SS.mass u x + (∑ x_1, ∑ j < x_1, 1 / ‖x x_1 - x j‖ - ∑ x_1, (16 / ‖x x_1 - na‖ + 13 / ‖x x_1 - nb‖) + 208 / 3.881) * u x ^ 2 + (∑ i, (16 / ‖x i - na‖ + 13 / ‖x i - nb‖)) * u x ^ 2 -/ linarith)
  --> z : ∫ (x : Fin 29 → Space), kinetic SS.mass u x + 208 / 3.881 * u x ^ 2 ≤ ∫ (x : Fin 29 → Space), kinetic SS.mass u x + SS.potential x * u x ^ 2 + A u 0 x
  rw [integral_add (iK h) j,integral_add E a,integral_const_mul,h.2.2.2] at z
  --> z : (∫ (a : Fin 29 → Space), kinetic SS.mass u a) + 208 / 3.881 * 1 ≤ (∫ (a : Fin 29 → Space), kinetic SS.mass u a + SS.potential a * u a ^ 2) + ∫ (a : Fin 29 → Space), A u 0 a
  linarith

lemma bump : ∃f:ℝ→ℝ,ContDiff ℝ (⊤:ℕ∞) f ∧ (∀x,1 < |x|→f x=0 ∧ deriv f x=0) ∧ ∫ x,deriv f x^2<2.502*∫ x,f x^2 := by
  let S := Real.smoothTransition
  have cs : ContDiff ℝ (⊤:ℕ∞) S := Real.smoothTransition.contDiff
  have c := cs.continuous
  --> c : Continuous S
  have sb x : |S x|≤1 := abs_le.2 ⟨by linarith [Real.smoothTransition.nonneg x],Real.smoothTransition.le_one x⟩
  have st (x:ℝ) (p:0<x) : Tendsto (fun n:ℕ=>S (n*x)) atTop (𝓝 1) := tendsto_const_nhds.congr' (((tendsto_natCast_atTop_atTop.atTop_mul_const p).eventually_ge_atTop 1).mono fun n h=>(Real.smoothTransition.one_of_one_le h).symm)
  have sz (n:ℕ) (x:ℝ) (p:x≤0) : S (n*x)=0 := Real.smoothTransition.zero_of_nonpos (mul_nonpos_of_nonneg_of_nonpos n.cast_nonneg p)
  let G (n:ℕ) (y:ℝ) := ∫ t in (0:ℝ)..y,S (n*t)
  have dg n y : HasDerivAt (G n) (S (n*y)) y := (Continuous.integral_hasStrictDerivAt (f:=fun t=>S (n*t)) (by fun_prop) 0 y).hasDerivAt
  have cg n : ContDiff ℝ (⊤:ℕ∞) (G n) := contDiff_infty_iff_deriv.2 ⟨fun y=>(dg n y).differentiableAt,by rw [funext fun y=>(dg n y).deriv];/-> n : ℕ  ⊢ ContDiff ℝ ↑⊤ fun y => S (↑n * y) -/ fun_prop⟩
  let f n (x:ℝ) := G n (1-x^2)
  have cf n : ContDiff ℝ (⊤:ℕ∞) (f n) := (cg n).comp (by fun_prop)
  have df n x : deriv (f n) x=S (n*(1-x^2))*(-2*x) := (((dg n _).comp x ((hasDerivAt_pow 2 x).const_sub 1)).congr_deriv (by simp)).deriv
  have z n (x:ℝ) (h:1 < |x|) : f n x=0 ∧ deriv (f n) x=0 := by
    have p : 1-x^2≤0 := by nlinarith [sq_abs x]
    refine ⟨(intervalIntegral.integral_congr (g:=fun _=>0) fun t h=>sz n t (h.2.trans (max_le le_rfl p))).trans (by simp),by simp [df,sz n _ p]⟩
  have D (F:ℕ→ℝ→ℝ) (g:ℝ→ℝ) (a:∀n,Measurable (F n)) (b:Continuous g) (z:∀n x,1 < |x|→F n x=0) (l:∀n x,|F n x|≤|g x|) (t:∀x,0<1-x^2→Tendsto (F · x) atTop (𝓝 (g x))) : Tendsto (fun n=>∫ x,F n x^2) atTop (𝓝 (∫ x in (-1:ℝ)..1,g x^2)) := by
    have e n : ∫ x,F n x^2=∫ x in Set.Ioo (-1) 1,F n x^2 := by
      rw [←integral_Icc_eq_integral_Ioo,setIntegral_eq_integral_of_forall_compl_eq_zero]
      --> ⊢ ∀ x ∉ Set.Icc (-1) 1, F n x ^ 2 = 0
      intro x h;/-> x : ℝ;  h : x ∉ Set.Icc (-1) 1 -/ simp [z n x (not_le.1 fun k=>h (abs_le.1 k))]
    simp only [e];rw [intervalIntegral.integral_of_le (by norm_num),integral_Ioc_eq_integral_Ioo]
    --> ⊢ Tendsto (fun n => ∫ (x : ℝ) in Set.Ioo (-1) 1, F n x ^ 2) atTop (𝓝 (∫ (t : ℝ) in Set.Ioo (-1) 1, g t ^ 2 ∂volume))
    refine tendsto_integral_of_dominated_convergence (fun x=>g x^2) (fun n=>((a n).pow_const 2).aestronglyMeasurable) ((show IntegrableOn (fun x=>g x^2) (Set.Icc (-1:ℝ) 1) volume from (b.pow 2).integrableOn_Icc).mono_set Set.Ioo_subset_Icc_self) (fun n=>ae_of_all _ fun x=>by simpa using sq_le_sq.2 (l n x)) ?_
    --> ⊢ ∀ᵐ (a : ℝ) ∂volume.restrict (Set.Ioo (-1) 1), Tendsto (fun n => F n a ^ 2) atTop (𝓝 (g a ^ 2))
    filter_upwards [ae_restrict_mem measurableSet_Ioo] with x h
    --> x : ℝ;  h : x ∈ Set.Ioo (-1) 1  ⊢ Tendsto (fun n => F n x ^ 2) atTop (𝓝 (g x ^ 2))
    exact (t x (by nlinarith [h.1,h.2])).pow 2
  have a := D f (fun x=>1-x^2) (fun n=>(cf n).continuous.measurable) (by fun_prop) (fun n x h=>(z n x h).1) (fun n x=>by simpa using intervalIntegral.norm_integral_le_of_norm_le_const (a:=0) (b:=1-x^2) (f:=fun t=>S (n*t)) fun t _=>sb _) (fun x p=>by
    --> x : ℝ;  p : 0 < 1 - x ^ 2  ⊢ Tendsto (fun x_1 => f x_1 x) atTop (𝓝 (1 - x ^ 2))
    simpa using intervalIntegral.tendsto_integral_filter_of_dominated_convergence (μ:=volume) (a:=0) (b:=1-x^2) (l:=atTop) (F:=fun (n:ℕ) t=>S (n*t)) (f:=fun _=>1) (fun _=>1) (.of_forall fun n=>Continuous.aestronglyMeasurable (by fun_prop)) (.of_forall fun n=>ae_of_all _ fun t _=>sb _) (by simp) (ae_of_all _ fun t h=>st t (by rw [Set.uIoc_of_le p.le] at h;/-> t : ℝ;  h : t ∈ Set.Ioc 0 (1 - x ^ 2)  ⊢ 0 < t -/ exact h.1)))
  --> a : Tendsto (fun n => ∫ (x : ℝ), f n x ^ 2) atTop (𝓝 (∫ (x : ℝ) in -1..1, (1 - x ^ 2) ^ 2))
  have b := D (fun n=>deriv (f n)) (fun x=> -2*x) (fun n=>measurable_deriv _) (by fun_prop) (fun n x h=>(z n x h).2) (fun n x=>by rw [df,abs_mul];exact mul_le_of_le_one_left (abs_nonneg _) (sb _)) (fun x p=>by simpa only [df,one_mul] using (st _ p).mul_const (-2*x))
  --> b : Tendsto (fun n => ∫ (x : ℝ), deriv (f n) x ^ 2) atTop (𝓝 (∫ (x : ℝ) in -1..1, (-2 * x) ^ 2))
  obtain ⟨n,h⟩ := (b.eventually_lt (a.const_mul 2.502) (by
    --> ⊢ ∫ (x : ℝ) in -1..1, (-2 * x) ^ 2 < 2.502 * ∫ (x : ℝ) in -1..1, (1 - x ^ 2) ^ 2
    simp only [mul_pow,sub_sq,←pow_mul]
    --> ⊢ ∫ (x : ℝ) in -1..1, (-2) ^ 2 * x ^ 2 < 2.502 * ∫ (x : ℝ) in -1..1, 1 ^ 2 - 2 * 1 * x ^ 2 + x ^ (2 * 2)
    rw [intervalIntegral.integral_add,intervalIntegral.integral_sub]
    --> ⊢ … < 2.502 * (((∫ (x : ℝ) in -1..1, 1 ^ 2) - ∫ (x : ℝ) in -1..1, 2 * 1 * x ^ 2) + ∫ (x : ℝ) in -1..1, x ^ (2 * 2))
    · norm_num [integral_pow]
    --> ⊢ IntervalIntegrable (fun x => 1 ^ 2) volume (-1) 1
    all_goals exact Continuous.intervalIntegrable (by fun_prop) _ _)).exists
  --> n : ℕ;  h : ∫ (x : ℝ), deriv (f n) x ^ 2 < 2.502 * ∫ (x : ℝ), f n x ^ 2
  exact ⟨f n,cf n,z n,h⟩
lemma bump2 (c h:ℝ) (p:0<h) : ∃f:ℝ→ℝ,ContDiff ℝ (⊤:ℕ∞) f ∧ (∀x,h < |x-c|→f x=0 ∧ deriv f x=0) ∧ ∫ x,f x^2=1 ∧ (∫ x,deriv f x^2)/2≤1.251/h^2 := by
  obtain ⟨f,a,z,l⟩ := bump
  --> f : ℝ → ℝ;  a : ContDiff ℝ (↑⊤) f;  z : ∀ (x : ℝ), 1 < |x| → f x = 0 ∧ deriv f x = 0
  --> l : ∫ (x : ℝ), deriv f x ^ 2 < 2.502 * ∫ (x : ℝ), f x ^ 2
  have n : 0<∫ x,f x^2 := by linarith [show 0≤∫ x,deriv f x^2 by positivity]
  obtain ⟨k,e⟩ : ∃k:ℝ,k^2=1/(h*∫ x,f x^2) := ⟨_,Real.sq_sqrt (by positivity)⟩
  have d x : deriv (fun x=>k*f ((x-c)/h)) x=k/h*deriv f ((x-c)/h) := ((((a.differentiable (by simp) _).hasDerivAt.comp x (((hasDerivAt_id' x).sub_const c).div_const h)).const_mul k).congr_deriv (by ring)).deriv
  have s (g:ℝ→ℝ) : ∫ x,g ((x-c)/h)^2=h*∫ x,g x^2 := by
    rw [integral_sub_right_eq_self (fun x=>g (x/h)^2),Measure.integral_comp_div (fun x=>g x^2),abs_of_pos p];/-> ⊢ h • ∫ (y : ℝ), g y ^ 2 = h * ∫ (x : ℝ), g x ^ 2 -/ rfl
  refine ⟨fun x=>k*f ((x-c)/h),by fun_prop,fun x q=>?_,?_,?_⟩
  --> x : ℝ;  q : h < |x - c|
  --> ⊢ (fun x => k * f ((x - c) / h)) x = 0 ∧ deriv (fun x => k * f ((x - c) / h)) x = 0
  · rw [d];/-> ⊢ (fun x => k * f ((x - c) / h)) x = 0 ∧ k / h * deriv f ((x - c) / h) = 0 -/ simp [z ((x-c)/h) (by rwa [abs_div,abs_of_pos p,one_lt_div p])]
  --> ⊢ ∫ (x : ℝ), (fun x => k * f ((x - c) / h)) x ^ 2 = 1
  · simp only [mul_pow,integral_const_mul,s,e];/-> ⊢ 1 / (h * ∫ (x : ℝ), f x ^ 2) * (h * ∫ (x : ℝ), f x ^ 2) = 1 -/ field_simp
  --> ⊢ (∫ (x : ℝ), deriv (fun x => k * f ((x - c) / h)) x ^ 2) / 2 ≤ 1.251 / h ^ 2
  · simp only [d,mul_pow,integral_const_mul,s,div_pow,e];field_simp;/-> ⊢ ∫ (x : ℝ), deriv f x ^ 2 ≤ (∫ (x : ℝ), f x ^ 2) * 2 * 1.251 -/ linarith
abbrev Pm := Equiv.Perm (Fin 29)
def Bx (i:Fin 29) (y:Space) := ∀k:Fin 3,|y k-cc i k|≤hh i k
lemma nr {i j x y} (a:Bx i x) (b:Bx j y) : near i j≤‖x-y‖ := by
  rw [near,EuclideanSpace.norm_eq,Finset.sum_range];gcongr with k
  --> k : Fin 3;  a✝ : k ∈ Finset.univ
  --> ⊢ max (|cc ↑i ↑k - cc ↑j ↑k| - hh ↑i ↑k - hh ↑j ↑k) 0 ≤ ‖(x - y).ofLp k‖
  refine max_le ?_ (norm_nonneg _)
  --> ⊢ |cc ↑i ↑k - cc ↑j ↑k| - hh ↑i ↑k - hh ↑j ↑k ≤ ‖(x - y).ofLp k‖
  have := a k;have := b k
  --> this✝ : |x.ofLp k - cc ↑i ↑k| ≤ hh ↑i ↑k;  this : |y.ofLp k - cc ↑j ↑k| ≤ hh ↑j ↑k
  change _≤|x k-y k|
  --> ⊢ |cc ↑i ↑k - cc ↑j ↑k| - hh ↑i ↑k - hh ↑j ↑k ≤ |x.ofLp k - y.ofLp k|
  linarith [abs_sub_le (cc i k) (x k) (cc j k),abs_sub_le (x k) (y k) (cc j k),abs_sub_comm (x k) (cc i k)]
lemma np (F:Facts) {i j:Fin 29} (h:i≠j) : 0<near i j := (F.2.1 i i.2 j j.2).resolve_left (Fin.val_ne_of_ne h)
lemma fr {i x} (a:Bx i x) (z:ℝ) : ‖x- !₂[0,0,z]‖≤far i z := by
  rw [far,EuclideanSpace.norm_eq,Finset.sum_range];gcongr with k
  --> k : Fin 3;  a✝ : k ∈ Finset.univ
  --> ⊢ ‖(x - !₂[0, 0, z]).ofLp k‖ ≤ |cc ↑i ↑k - if ↑k = 2 then z else 0| + hh ↑i ↑k
  have : (x- !₂[0,0,z]) k=x k-if k.val=2 then z else 0 := by fin_cases k <;> simp
  rw [this,Real.norm_eq_abs];/-> ⊢ |x.ofLp k - if ↑k = 2 then z else 0| ≤ |cc ↑i ↑k - if ↑k = 2 then z else 0| + hh ↑i ↑k -/ linarith [a k,abs_sub_le (x k) (cc i k) (if k.val=2 then z else 0)]
lemma pb (F:Facts) (s:Pm) (x:X) (h:∀i,Bx (s i) (x i)) (a:∀i,0<‖x i-na‖) (b:∀i,0<‖x i-nb‖) : SS.potential x≤pot+53.6 := by
  rw [pe];refine add_le_add ?_ (by norm_num)
  --> ⊢ ∑ i, (∑ j < i, 1 / ‖x i - x j‖ - (16 / ‖x i - na‖ + 13 / ‖x i - nb‖)) ≤ pot
  have e : ∑ i,∑ j∈Finset.Iio i,1/‖x i-x j‖=∑ i,(∑ j,1/‖x i-x j‖)/2 := by
    let g i j := if j < i then 1/‖x i-x j‖ else 0
    have p i : ∑ j∈Finset.Iio i,1/‖x i-x j‖=∑ j,g i j := by rw [←Finset.sum_filter,Finset.filter_gt_eq_Iio]
    have q i j : 1/‖x i-x j‖=g i j+g j i := by
      rcases lt_trichotomy i j with h|h|h
      --> h : i < j
      · simp [g,h,h.not_gt,norm_sub_rev]
      --> h : i = j
      · simp [g,h]
      --> h : j < i
      · simp [g,h,h.not_gt]
    simp only [p];simp only [q,←Finset.sum_div,Finset.sum_add_distrib]
    --> ⊢ ∑ x, ∑ j, g x j = (∑ x, ∑ j, g x j + ∑ x, ∑ x_1, g x_1 x) / 2
    rw [Finset.sum_comm (f:=fun i j=>g j i)];/-> ⊢ ∑ x, ∑ j, g x j = (∑ x, ∑ j, g x j + ∑ y, ∑ x, g y x) / 2 -/ ring
  rw [Finset.sum_sub_distrib,e,←Finset.sum_sub_distrib,pot,Finset.sum_range]
  --> ⊢ ∑ x_1, ((∑ j, 1 / ‖x x_1 - x j‖) / 2 - (16 / ‖x x_1 - na‖ + 13 / ‖x x_1 - nb‖)) ≤ ∑ i, ((∑ j ∈ Finset.range 29, if ↑i = j then 0 else 1 / near (↑i) j) / 2 - (16 / far (↑i) 1.74 + 13 / far (↑i) (-2.141)))
  refine le_trans (Finset.sum_le_sum fun i _=>?_) (Equiv.sum_comp s _).le
  --> i : Fin 29;  x✝ : i ∈ Finset.univ
  --> ⊢ (∑ j, 1 / ‖x i - x j‖) / 2 - (16 / ‖x i - na‖ + 13 / ‖x i - nb‖) ≤ (∑ j ∈ Finset.range 29, if ↑(s i) = j then 0 else 1 / near (↑(s i)) j) / 2 - (16 / far (↑(s i)) 1.74 + 13 / far (↑(s i)) (-2.141))
  refine sub_le_sub (div_le_div_of_nonneg_right ?_ (by norm_num)) (add_le_add (div_le_div_of_nonneg_left (by norm_num) (a i) (fr (h i) _)) (div_le_div_of_nonneg_left (by norm_num) (b i) (fr (h i) _)))
  --> ⊢ ∑ j, 1 / ‖x i - x j‖ ≤ ∑ j ∈ Finset.range 29, if ↑(s i) = j then 0 else 1 / near (↑(s i)) j
  rw [Finset.sum_range]
  --> ⊢ ∑ j, 1 / ‖x i - x j‖ ≤ ∑ i_1, if ↑(s i) = ↑i_1 then 0 else 1 / near ↑(s i) ↑i_1
  refine le_trans (Finset.sum_le_sum fun j _=>?_) (Equiv.sum_comp s _).le
  --> j : Fin 29;  x✝ : j ∈ Finset.univ
  --> ⊢ 1 / ‖x i - x j‖ ≤ if ↑(s i) = ↑(s j) then 0 else 1 / near ↑(s i) ↑(s j)
  by_cases c:i=j
  --> c : i = j
  · simp [c]
  --> c : ¬i = j
  rw [if_neg (Fin.val_ne_of_ne (s.injective.ne c))]
  --> ⊢ 1 / ‖x i - x j‖ ≤ 1 / near ↑(s i) ↑(s j)
  exact one_div_le_one_div_of_le (np F (s.injective.ne c)) (nr (h i) (h j))
def P (g:I→ℝ→ℝ) (x:X) := ∏ p:I,g p (x p.1 p.2)
lemma iP (g) : ∫ x,P g x^2=∏ p,∫ t,g p t^2 := by
  simp only [P,←Finset.prod_pow,Fintype.prod_prod_type]
  --> ⊢ ∫ (x : X), ∏ x_1, ∏ x_2, g (x_1, x_2) ((x x_1).ofLp x_2) ^ 2 = ∏ x, ∏ y, ∫ (t : ℝ), g (x, y) t ^ 2
  rw [integral_fintype_prod_volume_eq_prod (fun i (y:Space)=>∏ k,g (i,k) (y k)^2)]
  --> ⊢ ∏ i, ∫ (x : Space), ∏ k, g (i, k) (x.ofLp k) ^ 2 = ∏ x, ∏ y, ∫ (t : ℝ), g (x, y) t ^ 2
  refine Finset.prod_congr rfl fun i _=>?_
  --> i : Fin 29;  x✝ : i ∈ Finset.univ
  --> ⊢ ∫ (x : Space), ∏ k, g (i, k) (x.ofLp k) ^ 2 = ∏ y, ∫ (t : ℝ), g (i, y) t ^ 2
  rw [←(PiLp.volume_preserving_toLp (Fin 3)).integral_comp (MeasurableEquiv.toLp 2 _).measurableEmbedding]
  --> ⊢ ∫ (x : Fin 3 → ℝ), ∏ k, g (i, k) ((WithLp.toLp 2 x).ofLp k) ^ 2 ∂volume = ∏ y, ∫ (t : ℝ), g (i, y) t ^ 2
  exact integral_fintype_prod_volume_eq_prod (fun k t=>g (i,k) t^2)
def Sp (s:Pm) (g:I→ℝ→ℝ) := ∀(p:I) t,hh (s p.1) p.2 < |t-cc (s p.1) p.2|→ g p t=0
lemma sp {s g x} (h:Sp s g) (n:P g x≠0) (i) : Bx (s i) (x i) := fun k=>not_lt.1 fun l=>n (Finset.prod_eq_zero (Finset.mem_univ (i,k)) (h (i,k) _ l))
lemma cp {s g} (h:Sp s g) : HasCompactSupport (P g) := by
  refine HasCompactSupport.intro (isCompact_univ_pi fun i=>isCompact_closedBall (!₂[0,0,0]:Space) (far (s i) 0)) fun x n=>?_
  --> x : X;  n : x ∉ Set.univ.pi fun i => Metric.closedBall !₂[0, 0, 0] (far (↑(s i)) 0)  ⊢ P g x = 0
  by_contra c;/-> c : ¬P g x = 0  ⊢ False -/ exact n fun i _=>mem_closedBall_iff_norm.2 (fr (sp h c i) 0)
lemma orth [Fintype Pm] (F:Facts) (a:Pm→ℝ) (g:Pm→I→ℝ→ℝ) (h:∀s,Sp s (g s)) (c:∀s p,Continuous (g s p)) : ∫ x,(∑ s,a s*P (g s) x)^2=∑ s,a s^2*∏ p,∫ t,g s p t^2 := by
  have e x : (∑ s,a s*P (g s) x)^2=∑ s,a s^2*P (g s) x^2 := by
    rw [sq,Finset.sum_mul];refine Finset.sum_congr rfl fun s _=>?_
    --> s : Pm;  x✝ : s ∈ Finset.univ  ⊢ a s * P (g s) x * ∑ s, a s * P (g s) x = a s ^ 2 * P (g s) x ^ 2
    by_cases n:P (g s) x=0
    --> n : P (g s) x = 0
    · simp [n]
    --> n : ¬P (g s) x = 0
    rw [Fintype.sum_eq_single s];/-> ⊢ a s * P (g s) x * (a s * P (g s) x) = a s ^ 2 * P (g s) x ^ 2 -/ ring
    --> ⊢ ∀ (x_1 : Pm), x_1 ≠ s → a x_1 * P (g x_1) x = 0
    intro t d;by_contra m
    --> t : Pm;  d : t ≠ s;  m : ¬a t * P (g t) x = 0  ⊢ False
    refine d (Equiv.ext fun i=>?_);by_contra k
    --> i : Fin 29;  k : ¬t i = s i
    simpa using (np F k).trans_le (nr (sp (h t) (right_ne_zero_of_mul m) i) (sp (h s) n i))
  simp only [e]
  --> ⊢ ∫ (x : X), ∑ s, a s ^ 2 * P (g s) x ^ 2 = ∑ s, a s ^ 2 * ∏ p, ∫ (t : ℝ), g s p t ^ 2
  rw [integral_finset_sum _ fun s _=>(isq (by unfold P;fun_prop) (cp (h s))).const_mul _]
  --> ⊢ ∑ i, ∫ (a_1 : X), a i ^ 2 * P (g i) a_1 ^ 2 = ∑ s, a s ^ 2 * ∏ p, ∫ (t : ℝ), g s p t ^ 2
  simp only [integral_const_mul,iP]
lemma dP (g:I→ℝ→ℝ) (h:∀p,Differentiable ℝ (g p)) (x:X) (i k) : HasDerivAt (fun r:ℝ=>P g (x+r•ee i k)) (P (fun p=>if p=(i,k) then deriv (g p) else g p) x) 0 := by
  have e (p:I) : ee i k p.1 p.2=if p=(i,k) then 1 else 0 := by
    rcases p with ⟨j,l⟩;/-> j : Fin 29;  l : Fin 3  ⊢ (ee i k (j, l).1).ofLp (j, l).2 = if (j, l) = (i, k) then 1 else 0 -/ by_cases c:j=i <;> simp [ee,c]
  refine (HasDerivAt.fun_finsetProd (u:=Finset.univ) fun (p:I) _=>(h p _).hasDerivAt.comp (0:ℝ) ((hasDerivAt_mul_const (ee i k p.1 p.2)).const_add (x p.1 p.2))).congr_deriv ?_
  --> ⊢ ∑ i_1, (∏ j ∈ Finset.univ.erase i_1, (g j ∘ fun x_1 => (x j.1).ofLp j.2 + x_1 * (ee i k j.1).ofLp j.2) 0) • (deriv (g i_1) ((x i_1.1).ofLp i_1.2 + 0 * (ee i k i_1.1).ofLp i_1.2) * (ee i k i_1.1).ofLp i_1.2) = P … x
  rw [Fintype.sum_eq_single (i,k) (fun p n=>by simp [e,n]),P,←Finset.prod_erase_mul _ _ (Finset.mem_univ (i,k)),smul_eq_mul]
  --> ⊢ (∏ j ∈ Finset.univ.erase (i, k), …) * (deriv (g (i, k)) ((x (i, k).1).ofLp (i, k).2 + 0 * (ee i k (i, k).1).ofLp (i, k).2) * (ee i k (i, k).1).ofLp (i, k).2) = (∏ x_1 ∈ Finset.univ.erase (i, k), (if x_1 = (i, k) then deriv (g x_1) else g x_1) ((x x_1.1).ofLp x_1.2)) * (if (i, k) = (i, k) then deriv (g (i, k)) else g (i, k)) ((x (i, k).1).ofLp (i, k).2)
  refine congrArg₂ _ (Finset.prod_congr rfl fun p m=>?_) (by simp [ee])
  --> p : I;  m : p ∈ Finset.univ.erase (i, k)
  --> ⊢ (g p ∘ fun x_1 => (x p.1).ofLp p.2 + x_1 * (ee i k p.1).ofLp p.2) 0 = (if p = (i, k) then deriv (g p) else g p) ((x p.1).ofLp p.2)
  simp [Finset.ne_of_mem_erase m]
lemma upp [Fintype Pm] (F:Facts) : ∃u,SS.IsState u ∧ SS.energy u≤520.16 := by
  choose f c z n l using fun (i:Fin 29) (k:Fin 3)=>bump2 (cc i k) _ (F.1 i i.2 k k.2)
  --> f : Fin 29 → Fin 3 → ℝ → ℝ;  c : ∀ (i : Fin 29) (k : Fin 3), ContDiff ℝ (↑⊤) (f i k)
  --> z : ∀ (i : Fin 29) (k : Fin 3) (x : ℝ), hh ↑i ↑k < |x - cc ↑i ↑k| → f i k x = 0 ∧ deriv (f i k) x = 0
  --> n : ∀ (i : Fin 29) (k : Fin 3), ∫ (x : ℝ), f i k x ^ 2 = 1
  --> l : ∀ (i : Fin 29) (k : Fin 3), (∫ (x : ℝ), deriv (f i k) x ^ 2) / 2 ≤ 1.251 / hh ↑i ↑k ^ 2
  obtain ⟨a,a1,a2⟩ : ∃a:Pm→ℝ,∑ s,a s^2=1 ∧ ∀s i j,i≠j→a (s*Equiv.swap i j)= -a s := by
    refine ⟨fun s=>((s.sign:ℤ):ℝ)/√(Fintype.card Pm),?_,fun s i j h=>by simp [h,neg_div]⟩
    --> ⊢ ∑ s, (fun s => ↑↑(Equiv.Perm.sign s) / √↑(Fintype.card Pm)) s ^ 2 = 1
    have (s:Pm) : ((s.sign:ℤ):ℝ)^2=1 := by rcases Int.units_eq_one_or s.sign with h|h <;> simp [h]
    simp [div_pow,this]
  let g (s:Pm) (p:I) := f (s p.1) p.2
  have S s : Sp s (g s) := fun p t h=>(z _ _ t h).1
  let u x := ∑ s,a s*P (g s) x
  have cu : ContDiff ℝ (⊤:ℕ∞) u := ContDiff.sum fun s _=>contDiff_const.mul (contDiff_prod fun p _=>(c _ _).comp (by fun_prop))
  have su x (h:u x≠0) : ∃s:Pm,∀i,Bx (s i) (x i) := by
    obtain ⟨s,_,h⟩ := Finset.exists_ne_zero_of_sum_ne_zero h
    --> s : Pm;  left✝ : s ∈ Finset.univ;  h : a s * P (g s) x ≠ 0
    exact ⟨s,sp (S s) (right_ne_zero_of_mul h)⟩
  have h : SS.IsState u := by
    refine ⟨cu,?_,⟨fun i j d _ x=>?_,fun x h i=>?_⟩,?_⟩
    --> ⊢ HasCompactSupport u
    · refine HasCompactSupport.intro (isCompact_iUnion fun s=>cp (S s)) fun x h=>Finset.sum_eq_zero fun s _=>?_
      --> x : Fin 29 → Space;  h : x ∉ ⋃ i, tsupport (P (g i));  s : Pm;  x✝ : s ∈ Finset.univ
      --> ⊢ a s * P (g s) x = 0
      rw [image_eq_zero_of_notMem_tsupport (f:=P (g s)) fun k=>h (Set.mem_iUnion.2 ⟨s,k⟩),mul_zero]
    --> i j : Fin 29;  d : i ≠ j;  x✝ : ↑i < 15 ↔ ↑j < 15;  x : Fin 29 → Space
    --> ⊢ u (x ∘ ⇑(Equiv.swap i j)) = -u x
    · simp only [u];rw [←Finset.sum_neg_distrib]
      --> ⊢ ∑ s, a s * P (g s) (x ∘ ⇑(Equiv.swap i j)) = ∑ x_1, -(a x_1 * P (g x_1) x)
      refine Fintype.sum_equiv (Equiv.mulRight (Equiv.swap i j)) _ _ fun s=>?_
      --> s : Equiv.Perm (Fin 29)
      --> ⊢ … = -(a ((Equiv.mulRight (Equiv.swap i j)) s) * P (g ((Equiv.mulRight (Equiv.swap i j)) s)) x)
      simp only [Equiv.coe_mulRight,a2 s i j d,neg_mul,neg_neg]
      --> ⊢ a s * P (g s) (x ∘ ⇑(Equiv.swap i j)) = a s * P (g (s * Equiv.swap i j)) x
      refine congrArg (a s*·) (Fintype.prod_equiv ((Equiv.swap i j).prodCongr (.refl _)) _ _ fun p=>by simp [g])
    --> x : Fin 29 → Space;  h : u x ≠ 0;  i : Fin 29  ⊢ x i ∈ region
    · obtain ⟨s,b⟩ := su x h
      --> s : Pm;  b : ∀ (i : Fin 29), Bx (s i) (x i)
      have q (k:Fin 3) (d:ℝ) : (x i k/d)^2≤((|cc (s i) k|+hh (s i) k)/d)^2 := by
        rw [div_pow,div_pow,←sq_abs (x i k)];gcongr
        --> ⊢ |(x i).ofLp k| ≤ |cc ↑(s i) ↑k| + hh ↑(s i) ↑k
        linarith [b i k,abs_sub_abs_le_abs_sub (x i k) (cc (s i) k)]
      exact (add_le_add (add_le_add (q 0 _) (q 1 _)) (q 2 _)).trans_lt (F.2.2.1 _ (s i).2)
    --> ⊢ ∫ (x : Fin 29 → Space), u x ^ 2 = 1
    · rw [orth F a g S fun s p=>(c _ _).continuous];/-> ⊢ ∑ s, a s ^ 2 * ∏ p, ∫ (t : ℝ), g s p t ^ 2 = 1 -/ simp only [g,n,Finset.prod_const_one,mul_one,a1]
  have d i k : ∫ x,fderiv ℝ u x (ee i k)^2=∑ s,a s^2*∫ t,deriv (f (s i) k) t^2 := by
    have e x : fderiv ℝ u x (ee i k)=_ := HasDerivAt.unique ((cu.differentiable (by simp) x).hasFDerivAt.hasLineDerivAt (ee i k)) (HasDerivAt.fun_sum (u:=Finset.univ) fun s _=>(dP (g s) (fun p=>(c _ _).differentiable (by simp)) x i k).const_mul (a s))
    --> e : ∀ (x : X), (fderiv ℝ u x) (ee i k) = ∑ i_1, a i_1 * P (fun p => if p = (i, k) then deriv (g i_1 p) else g i_1 p) x
    simp only [e];rw [orth F]
    --> ⊢ ∑ s, a s ^ 2 * ∏ p, ∫ (t : ℝ), (if p = (i, k) then deriv (g s p) else g s p) t ^ 2 = …
    · refine Finset.sum_congr rfl fun s _=>?_
      --> s : Pm;  x✝ : s ∈ Finset.univ
      --> ⊢ a s ^ 2 * ∏ p, ∫ (t : ℝ), (if p = (i, k) then deriv (g s p) else g s p) t ^ 2 = a s ^ 2 * ∫ (t : ℝ), deriv (f (s i) k) t ^ 2
      rw [Fintype.prod_eq_single (i,k) fun p h=>by simp [h,g,n]];/-> ⊢ a s ^ 2 * ∫ (t : ℝ), (if (i, k) = (i, k) then deriv (g s (i, k)) else g s (i, k)) t ^ 2 = … -/ simp [g]
    --> ⊢ ∀ (s : Pm), Sp s fun p => if p = (i, k) then deriv (g s p) else g s p
    · intro s p t h;dsimp only;split_ifs;/-> s : Pm;  p : I;  t : ℝ;  h : hh ↑(s p.1) ↑p.2 < |t - cc ↑(s p.1) ↑p.2|;  h✝ : p = (i, k)  ⊢ deriv (g s p) t = 0 -/ exacts [(z _ _ t h).2,(z _ _ t h).1]
    --> ⊢ ∀ (s : Pm) (p : I), Continuous (if p = (i, k) then deriv (g s p) else g s p)
    · intro s p;split_ifs;/-> s : Pm;  p : I;  h✝ : p = (i, k)  ⊢ Continuous (deriv (g s p)) -/ exacts [(c _ _).continuous_deriv (by simp),(c _ _).continuous]
  have K : ∫ x,kinetic SS.mass u x≤∑ s,a s^2*kin := by
    simp only [ke,←Fintype.sum_prod_type']
    --> ⊢ ∫ (x : Fin 29 → Space), ∑ x_1, (fderiv ℝ u x) (ee x_1.1 x_1.2) ^ 2 / 2 ≤ ∑ s, a s ^ 2 * kin
    rw [integral_finset_sum _ fun _ _=>ik h _]
    --> ⊢ ∑ i, ∫ (a : Fin 29 → Space), (fderiv ℝ u a) (ee i.1 i.2) ^ 2 / 2 ≤ ∑ s, a s ^ 2 * kin
    simp only [integral_div,d,Finset.sum_div,mul_div_assoc];rw [Finset.sum_comm]
    --> ⊢ ∑ y, ∑ x, a y ^ 2 * ((∫ (t : ℝ), deriv (f (y x.1) x.2) t ^ 2) / 2) ≤ ∑ s, a s ^ 2 * kin
    refine Finset.sum_le_sum fun s _=>?_
    --> s : Pm;  x✝ : s ∈ Finset.univ
    --> ⊢ ∑ x, a s ^ 2 * ((∫ (t : ℝ), deriv (f (s x.1) x.2) t ^ 2) / 2) ≤ a s ^ 2 * kin
    rw [←Finset.mul_sum];refine mul_le_mul_of_nonneg_left ?_ (sq_nonneg _)
    --> ⊢ ∑ i, (∫ (t : ℝ), deriv (f (s i.1) i.2) t ^ 2) / 2 ≤ kin
    simp only [kin,Finset.sum_range,Fintype.sum_prod_type]
    --> ⊢ ∑ x, ∑ x_1, (∫ (t : ℝ), deriv (f (s x) x_1) t ^ 2) / 2 ≤ ∑ i, ∑ i_1, 1.251 / hh ↑i ↑i_1 ^ 2
    refine le_trans (Finset.sum_le_sum fun i _=>?_) (Equiv.sum_comp s _).le
    --> i : Fin 29;  x✝ : i ∈ Finset.univ
    --> ⊢ ∑ x, (∫ (t : ℝ), deriv (f (s i) x) t ^ 2) / 2 ≤ ∑ i_1, 1.251 / hh ↑(s i) ↑i_1 ^ 2
    exact Finset.sum_le_sum fun k _=>l _ _
  rw [←Finset.sum_mul,a1] at K
  --> K : ∫ (x : Fin 29 → Space), kinetic SS.mass u x ≤ 1 * kin
  refine ⟨u,h,?_⟩
  --> ⊢ SS.energy u ≤ 520.16
  unfold Particles.energy
  --> ⊢ ∫ (x : Fin 29 → Space), kinetic SS.mass u x + SS.potential x * u x ^ 2 ≤ 520.16
  by_cases E:Integrable (fun x=>kinetic SS.mass u x+SS.potential x*u x^2)
  swap
  --> E : ¬Integrable (fun x => kinetic SS.mass u x + SS.potential x * u x ^ 2) volume
  · rw [integral_undef E];/-> ⊢ 0 ≤ 520.16 -/ norm_num
  --> E : Integrable (fun x => kinetic SS.mass u x + SS.potential x * u x ^ 2) volume
  have j := (isq cu.continuous h.2.1).const_mul (pot+53.6)
  --> j : Integrable (fun x => (pot + 53.6) * u x ^ 2) volume
  refine (integral_mono_ae E ((iK h).fun_add j) ?_).trans ?_
  --> ⊢ (fun x => …) ≤ᵐ[volume] fun i => kinetic SS.mass u i + (pot + 53.6) * u i ^ 2
  · filter_upwards [ane na,ane nb] with x p q
    --> x : Fin 29 → Space;  p : ∀ (i : Fin 29), 0 < ‖x i - na‖;  q : ∀ (i : Fin 29), 0 < ‖x i - nb‖
    --> ⊢ kinetic SS.mass u x + SS.potential x * u x ^ 2 ≤ kinetic SS.mass u x + (pot + 53.6) * u x ^ 2
    by_cases o:u x=0
    --> o : u x = 0
    · simp [o]
    --> o : ¬u x = 0
    obtain ⟨s,b⟩ := su x o
    --> s : Pm;  b : ∀ (i : Fin 29), Bx (s i) (x i)
    exact add_le_add le_rfl (mul_le_mul_of_nonneg_right (pb F s x b p q) (sq_nonneg _))
  --> ⊢ ∫ (x : Fin 29 → Space), kinetic SS.mass u x + (pot + 53.6) * u x ^ 2 ≤ 520.16
  rw [integral_add (iK h) j,integral_const_mul,h.2.2.2];/-> ⊢ (∫ (a : Fin 29 → Space), kinetic SS.mass u a) + (pot + 53.6) * 1 ≤ 520.16 -/ linarith [F.2.2.2.1]
theorem main : Facts → Claim (-3815.88) ∧ ¬Claim (520.161) := by
  intro F
  --> F : Facts
  obtain ⟨u,h,l⟩ := upp F
  --> u : (Fin 29 → Space) → ℝ;  h : SS.IsState u;  l : SS.energy u ≤ 520.16
  have b : (-3815.88:ℝ)∈lowerBounds (SS.energy '' {u|SS.IsState u}) := by rintro _ ⟨v,h,rfl⟩;/-> v : (Fin 29 → Space) → ℝ;  h : v ∈ {u | SS.IsState u}  ⊢ -3815.88 ≤ SS.energy v -/ exact low h
  refine ⟨le_csInf ⟨_,u,h,rfl⟩ b,?_⟩
  --> ⊢ ¬Claim 520.161
  have : quantity≤SS.energy u := csInf_le ⟨_,b⟩ ⟨u,h,rfl⟩
  unfold Claim;/-> ⊢ ¬520.161 ≤ quantity -/ linarith
end
```
